# Ionisation energy of SiN¹³⁺: bounds proved in Lean

## Problem

I want rigorous lower and upper bounds on the ionisation energy of SiN¹³⁺ with its nuclei 1.1 bohr apart, in hartree. That is the ground-state energy with 7 electrons minus that with 8, at the same positions of the nuclei. The Hamiltonian is the nonrelativistic Coulomb one, with fixed point nuclei, and each energy includes their repulsion. The Lean file below gives their positions in bohr. Each energy is the infimum over states of every spin.

## Result

The exact value is between 0.0 and 64.5938.

## The claim in Lean 4

```lean
import Mathlib

open MeasureTheory

abbrev Space := EuclideanSpace ℝ (Fin 3)

/-- `N` quantum particles: their masses, their potential energy, and a condition on their wave function. -/
structure Particles (N : ℕ) where
  mass : Fin N → ℝ
  potential : (Fin N → Space) → ℝ
  Allowed : ((Fin N → Space) → ℝ) → Prop

def Particles.IsState {N : ℕ} (S : Particles N) (ψ : (Fin N → Space) → ℝ) : Prop :=
  ContDiff ℝ (⊤ : ℕ∞) ψ ∧ HasCompactSupport ψ ∧ S.Allowed ψ ∧ ∫ x, ψ x ^ 2 = 1

noncomputable def kinetic {N : ℕ} (mass : Fin N → ℝ) (ψ : (Fin N → Space) → ℝ)
    (x : Fin N → Space) : ℝ :=
  ∑ i, ∑ k, fderiv ℝ ψ x (Pi.single i (EuclideanSpace.single k 1)) ^ 2 / (2 * mass i)

noncomputable def Particles.energy {N : ℕ} (S : Particles N) (ψ : (Fin N → Space) → ℝ) : ℝ :=
  ∫ x, (kinetic S.mass ψ x + S.potential x * ψ x ^ 2)

noncomputable def Particles.groundEnergy {N : ℕ} (S : Particles N) : ℝ :=
  sInf (S.energy '' {ψ | S.IsState ψ})

/-- The Pauli principle for electrons, of which the first `up` have spin up and the rest spin down. -/
def Pauli {N : ℕ} (up : ℕ) (ψ : (Fin N → Space) → ℝ) : Prop :=
  ∀ i j : Fin N, i ≠ j → (i.val < up ↔ j.val < up) → ∀ x, ψ (x ∘ Equiv.swap i j) = -ψ x

/-- The Coulomb energy of electrons at `x`, among nuclei given as (charge, position). -/
noncomputable def coulomb {N : ℕ} (nuclei : List (ℝ × Space)) (x : Fin N → Space) : ℝ :=
  ∑ i, ((∑ j ∈ Finset.Iio i, 1 / ‖x i - x j‖) - (nuclei.map fun n => n.1 / ‖x i - n.2‖).sum)

/-- The Coulomb repulsion of the nuclei, with each pair counted once. -/
noncomputable def nuclearRepulsion : List (ℝ × Space) → ℝ
  | [] => 0
  | n :: rest => (rest.map fun m => n.1 * m.1 / ‖n.2 - m.2‖).sum + nuclearRepulsion rest

/-- `N` electrons, `up` of them with spin up, among fixed nuclei. -/
noncomputable def molecule (N up : ℕ) (nuclei : List (ℝ × Space)) : Particles N where
  mass _ := 1
  potential x := coulomb nuclei x + nuclearRepulsion nuclei
  Allowed := Pauli up

/-- The same particles, with a further condition on their wave function. -/
def Particles.restrict {N : ℕ} (S : Particles N) (P : ((Fin N → Space) → ℝ) → Prop) : Particles N :=
  { S with Allowed := fun ψ => S.Allowed ψ ∧ P ψ }

/-- The same particles, with `V` added to their potential energy. -/
def Particles.perturb {N : ℕ} (S : Particles N) (V : (Fin N → Space) → ℝ) : Particles N :=
  { S with potential := fun x => S.potential x + V x }

/-- The energy levels, by the min-max principle. They are counted from 0, with multiplicity. -/
noncomputable def Particles.level {N : ℕ} (S : Particles N) (k : ℕ) : ℝ :=
  sInf {E | ∃ ψ : Fin (k + 1) → (Fin N → Space) → ℝ, ∀ c : Fin (k + 1) → ℝ, ∑ a, c a ^ 2 = 1 →
    S.IsState (∑ a, c a • ψ a) ∧ S.energy (∑ a, c a • ψ a) ≤ E}

noncomputable def mean {N : ℕ} (f ψ : (Fin N → Space) → ℝ) : ℝ :=
  ∫ x, f x * ψ x ^ 2

/-- The value of `A` in the ground state, or its least value if there are several: the lower limit of
`A ψ` as the energy of `ψ` tends to the lowest. -/
noncomputable def Particles.groundValue {N : ℕ} (S : Particles N) (A : ((Fin N → Space) → ℝ) → ℝ) : ℝ :=
  sSup {a | ∃ ε > 0, ∀ ψ, S.IsState ψ → S.energy ψ ≤ S.groundEnergy + ε → a ≤ A ψ}

noncomputable def nuclei : List (ℝ × Space) :=
  [(14, !₂[0, 0, -0.367]), (7, !₂[0, 0, 0.733])]

noncomputable def quantity : ℝ :=
  (molecule 7 4 nuclei).groundEnergy
    - (molecule 8 4 nuclei).groundEnergy

def Claim (bound : ℝ) : Prop :=
  bound ≤ quantity
```

No numerical facts are assumed, so `Facts` below is just `True`.

## Proof

Comments that start with `-->` or `/->` are Lean's own output: what is new in the first goal and its hypotheses before the next tactic, apart from very long entries. In them, … is a subterm that hasn't changed since that goal or hypothesis was last shown.

```lean
-- Left out here: 1149 repetitive declarations (Config, unit, unitOf, …, wv).
section
open QM
noncomputable section
lemma dAB : ‖cA-cB‖=1.1 := by
  rw [← sq_eq_sq₀ (by positivity) (by norm_num),EuclideanSpace.real_norm_sq_eq]
  --> ⊢ ∑ i, (cA - cB).ofLp i ^ 2 = 1.1 ^ 2
  simp [cA,cB,Fin.sum_univ_three]; /-> ⊢ (-0.367 - 0.733) ^ 2 = 1.1 ^ 2 -/ norm_num
lemma tri (y:Space) : 1.1≤‖y-cA‖+‖y-cB‖ := by
  simpa only [dist_eq_norm,dAB] using dist_triangle_left cA cB y
def dd (y:Space) : ℝ := (‖y-cA‖^2)^2+(‖y-cB‖^2)^2
lemma dp (y) : 0<dd y := by
  have := tri y
  --> this : 1.1 ≤ ‖y - cA‖ + ‖y - cB‖
  unfold dd
  --> ⊢ 0 < (‖y - cA‖ ^ 2) ^ 2 + (‖y - cB‖ ^ 2) ^ 2
  rcases (norm_nonneg (y-cA)).eq_or_lt with h|h
  --> h : 0 = ‖y - cA‖
  · have : 0<‖y-cB‖ := by linarith
    positivity
  --> h : 0 < ‖y - cA‖
  · positivity
def ch (c y:Space) : ℝ := ‖y-c‖^2*(√(dd y))⁻¹
lemma sn (c:Space) : ContDiff ℝ (⊤:ℕ∞) fun y:Space => ‖y-c‖^2 := (contDiff_id.sub contDiff_const).norm_sq ℝ
lemma sd : ContDiff ℝ (⊤:ℕ∞) dd := ((sn _).pow 2).add ((sn _).pow 2)
lemma si : ContDiff ℝ (⊤:ℕ∞) fun y => (√(dd y))⁻¹ := (sd.sqrt fun y => (dp y).ne').inv fun y => (Real.sqrt_pos.2 (dp y)).ne'
lemma sc (c) : ContDiff ℝ (⊤:ℕ∞) (ch c) := (sn c).mul si
lemma df {f:Space→ℝ} (h:ContDiff ℝ (⊤:ℕ∞) f) {y} : DifferentiableAt ℝ f y := h.differentiable (by simp) y
lemma ch2 (c y) : ch c y^2=(‖y-c‖^2)^2/dd y := by
  rw [ch,mul_pow,inv_pow,Real.sq_sqrt (dp y).le]; /-> ⊢ (‖y - c‖ ^ 2) ^ 2 * (dd y)⁻¹ = (‖y - c‖ ^ 2) ^ 2 / dd y -/ rfl
lemma ch1 (y) : ch cA y^2+ch cB y^2=1 := by
  rw [ch2,ch2,←add_div]; /-> ⊢ ((‖y - cA‖ ^ 2) ^ 2 + (‖y - cB‖ ^ 2) ^ 2) / dd y = 1 -/ exact div_self (dp y).ne'
lemma pn (c y:Space) (k) : pd (unit k) (fun y:Space => ‖y-c‖^2) y=2*(y k-c k) := by
  have := ((hasFDerivAt_id (𝕜:=ℝ) y).sub_const c).norm_sq.fderiv
  simp only [id] at this
  rw [pd,this]; simp [unit,EuclideanSpace.inner_single_right]
lemma gc (y) : gradSq (ch cA) y+gradSq (ch cB) y=4.84*‖y-cA‖^2*‖y-cB‖^2/dd y^2 := by
  have p := (Real.sqrt_pos.2 (dp y)).ne'
  --> p : √(dd y) ≠ 0
  have q := Real.sq_sqrt (dp y).le
  --> q : √(dd y) ^ 2 = dd y
  have d (k) : pd (unit k) dd y=4*(‖y-cA‖^2*(y k-cA k)+‖y-cB‖^2*(y k-cB k)) := by
    unfold dd
    --> ⊢ pd (unit k) (fun y => (‖y - cA‖ ^ 2) ^ 2 + (‖y - cB‖ ^ 2) ^ 2) y = …
    rw [pd_add (df ((sn _).pow 2)) (df ((sn _).pow 2)),pd_comp (hasDerivAt_pow 2 _) (df (sn cA)),pd_comp (hasDerivAt_pow 2 _) (df (sn cB)),pn,pn]
    --> ⊢ ↑2 * (‖y - cA‖ ^ 2) ^ (2 - 1) * (2 * (y.ofLp k - cA.ofLp k)) + ↑2 * (‖y - cB‖ ^ 2) ^ (2 - 1) * (2 * (y.ofLp k - cB.ofLp k)) = …
    norm_num; /-> ⊢ 2 * ‖y - cA‖ ^ 2 * (2 * (y.ofLp k - cA.ofLp k)) + 2 * ‖y - cB‖ ^ 2 * (2 * (y.ofLp k - cB.ofLp k)) = … -/ ring
  have e (c k) : pd (unit k) (ch c) y=(2*(y k-c k)-‖y-c‖^2*pd (unit k) dd y/(2*√(dd y)^2))/√(dd y) := by
    unfold ch
    --> ⊢ pd (unit k) (fun y => ‖y - c‖ ^ 2 * (√(dd y))⁻¹) y = …
    rw [pd_mul (df (sn c)) (df si),pn,pd_comp (p:=fun t => (√t)⁻¹) ((Real.hasDerivAt_sqrt (dp y).ne').inv p) (df sd)]
    --> ⊢ 2 * (y.ofLp k - c.ofLp k) * (√(dd y))⁻¹ + ‖y - c‖ ^ 2 * (-(1 / (2 * √(dd y))) / √(dd y) ^ 2 * pd (unit k) dd y) = …
    ring
  have z := (dp y).ne'
  --> z : dd y ≠ 0
  have f (k) : pd (unit k) (ch cA) y^2+pd (unit k) (ch cB) y^2=4*(‖y-cB‖^2*(y k-cA k)-‖y-cA‖^2*(y k-cB k))^2/dd y^2 := by
    simp only [e,div_pow,q,d]; field_simp; unfold dd; ring
  simp only [gradSq,←Finset.sum_add_distrib,f,←Finset.sum_div]
  --> ⊢ (∑ i, 4 * (‖y - cB‖ ^ 2 * (y.ofLp i - cA.ofLp i) - ‖y - cA‖ ^ 2 * (y.ofLp i - cB.ofLp i)) ^ 2) / dd y ^ 2 = …
  congr 1
  --> ⊢ ∑ i, … = 4.84 * ‖y - cA‖ ^ 2 * ‖y - cB‖ ^ 2
  simp only [EuclideanSpace.real_norm_sq_eq]
  --> ⊢ ∑ x, 4 * ((∑ x, (y - cB).ofLp x ^ 2) * (y.ofLp x - cA.ofLp x) - (∑ x, (y - cA).ofLp x ^ 2) * (y.ofLp x - cB.ofLp x)) ^ 2 = (4.84 * ∑ x, (y - cA).ofLp x ^ 2) * ∑ x, (y - cB).ofLp x ^ 2
  simp [Fin.sum_univ_three,cA,cB]; ring
lemma hom (a b:ℝ) (ha:0≤a) (hb:0≤b) : 2.42*a^2*b^2*((a+b)*10/11)^4≤(a^4+b^4)*(17.125*b^4+35.5*a^4-(7*b^3+14*a^3)*((a+b)*10/11)) := by
  rcases le_total a (1/2*(a+b)) with h|h
  --> h : a ≤ 1 / 2 * (a + b)
  · rcases le_total a (1/4*(a+b)) with h|h
    --> h : a ≤ 1 / 4 * (a + b)
    · have k (u v:ℝ) (_:0≤u) (_:0≤v) : 0≤947*u^8/88 + 2771*u^7*v/44 + 623531*u^6*v^2/3872 + 165213*u^5*v^3/704 + 52769251*u^4*v^4/247808 + 30500977*u^3*v^5/247808 + 87659389*u^2*v^6/1982464 + 35753725*u*v^7/3964928 + 25320981*v^8/31719424 := by positivity
      linarith only [k (((1/4)*(a+b)-a)*4) ((a-(0)*(a+b))*4) (by linarith) (by linarith)]
    --> h : 1 / 4 * (a + b) ≤ a
    · rcases le_total a (3/8*(a+b)) with h|h
      --> h : a ≤ 3 / 8 * (a + b)
      · have k (u v:ℝ) (_:0≤u) (_:0≤v) : 0≤25320981*u^8/31719424 + 20104609*u^7*v/3964928 + 444202909*u^6*v^2/31719424 + 173983439*u^5*v^3/7929856 + 5404334899*u^4*v^4/253755392 + 830564061*u^3*v^5/63438848 + 2520262081*u^2*v^6/507510784 + 67220543*u*v^7/63438848 + 788735117*v^8/8120172544 := by positivity
        linarith only [k (((3/8)*(a+b)-a)*8) ((a-(1/4)*(a+b))*8) (by linarith) (by linarith)]
      --> h : 3 / 8 * (a + b) ≤ a
      · rcases le_total a (7/16*(a+b)) with h|h
        --> h : a ≤ 7 / 16 * (a + b)
        · have k (u v:ℝ) (_:0≤u) (_:0≤v) : 0≤788735117*u^8/8120172544 + 1290676663*u^7*v/2030043136 + 14599155799*u^6*v^2/8120172544 + 23236425021*u^5*v^3/8120172544 + 16506956669*u^4*v^4/5905580032 + 55523598137*u^3*v^5/32480690176 + 82713558031*u^2*v^6/129922760704 + 17096008739*u*v^7/129922760704 + 24058429341*v^8/2078764171264 := by positivity
          linarith only [k (((7/16)*(a+b)-a)*16) ((a-(3/8)*(a+b))*16) (by linarith) (by linarith)]
        --> h : 7 / 16 * (a + b) ≤ a
        · have k (u v:ℝ) (_:0≤u) (_:0≤v) : 0≤24058429341*u^8/2078764171264 + 3481210301*u^7*v/64961380352 + 736152567*u^6*v^2/8120172544 + 5709937*u^5*v^3/92274688 + 35999*u^4*v^4/2097152 + 563275*u^3*v^5/15859712 + 126519*u^2*v^6/1982464 + 10349*u*v^7/247808 + 1181*v^8/123904 := by positivity
          linarith only [k (((1/2)*(a+b)-a)*16) ((a-(7/16)*(a+b))*16) (by linarith) (by linarith)]
  --> h : 1 / 2 * (a + b) ≤ a
  · have k (u v:ℝ) (_:0≤u) (_:0≤v) : 0≤1181*u^8/123904 + 10909*u^7*v/30976 + 144159*u^6*v^2/30976 + 16327*u^5*v^3/704 + 1047941*u^4*v^4/15488 + 59599*u^3*v^5/484 + 33087*u^2*v^6/242 + 932*u*v^7/11 + 501*v^8/22 := by positivity
    linarith only [k (((1)*(a+b)-a)*2) ((a-(1/2)*(a+b))*2) (by linarith) (by linarith)]

lemma pw (y) : (gradSq (ch cA) y+gradSq (ch cB) y)/2+ch cB y^2*(-14/‖y-cA‖+24.5)+ch cA y^2*(-7/‖y-cB‖+6.125)≤vv y+41.625 := by
  have t := tri y
  --> t : 1.1 ≤ ‖y - cA‖ + ‖y - cB‖
  have p := dp y
  --> p : 0 < dd y
  rw [gc,ch2,ch2,vv]; unfold dd at *
  --> p : 0 < (‖y - cA‖ ^ 2) ^ 2 + (‖y - cB‖ ^ 2) ^ 2
  --> ⊢ 4.84 * ‖y - cA‖ ^ 2 * ‖y - cB‖ ^ 2 / ((‖y - cA‖ ^ 2) ^ 2 + (‖y - cB‖ ^ 2) ^ 2) ^ 2 / 2 + (‖y - cB‖ ^ 2) ^ 2 / ((‖y - cA‖ ^ 2) ^ 2 + (‖y - cB‖ ^ 2) ^ 2) * (-14 / ‖y - cA‖ + 24.5) + (‖y - cA‖ ^ 2) ^ 2 / ((‖y - cA‖ ^ 2) ^ 2 + (‖y - cB‖ ^ 2) ^ 2) * (-7 / ‖y - cB‖ + 6.125) ≤ -14 / ‖y - cA‖ + -7 / ‖y - cB‖ + 41.625
  have ha := norm_nonneg (y-cA)
  --> ha : 0 ≤ ‖y - cA‖
  have hb := norm_nonneg (y-cB)
  --> hb : 0 ≤ ‖y - cB‖
  generalize ‖y-cA‖=a at *
  --> a : ℝ;  t : 1.1 ≤ a + ‖y - cB‖;  p : 0 < (a ^ 2) ^ 2 + (‖y - cB‖ ^ 2) ^ 2;  ha : 0 ≤ a
  --> ⊢ 4.84 * a ^ 2 * ‖y - cB‖ ^ 2 / ((a ^ 2) ^ 2 + (‖y - cB‖ ^ 2) ^ 2) ^ 2 / 2 + (‖y - cB‖ ^ 2) ^ 2 / ((a ^ 2) ^ 2 + (‖y - cB‖ ^ 2) ^ 2) * (-14 / a + 24.5) + (a ^ 2) ^ 2 / ((a ^ 2) ^ 2 + (‖y - cB‖ ^ 2) ^ 2) * (-7 / ‖y - cB‖ + 6.125) ≤ -14 / a + -7 / ‖y - cB‖ + 41.625
  generalize ‖y-cB‖=b at *
  --> b : ℝ;  hb : 0 ≤ b;  t : 1.1 ≤ a + b;  p : 0 < (a ^ 2) ^ 2 + (b ^ 2) ^ 2
  --> ⊢ 4.84 * a ^ 2 * b ^ 2 / ((a ^ 2) ^ 2 + (b ^ 2) ^ 2) ^ 2 / 2 + (b ^ 2) ^ 2 / ((a ^ 2) ^ 2 + (b ^ 2) ^ 2) * (-14 / a + 24.5) + (a ^ 2) ^ 2 / ((a ^ 2) ^ 2 + (b ^ 2) ^ 2) * (-7 / b + 6.125) ≤ -14 / a + -7 / b + 41.625
  have s : 1≤(a+b)*10/11 := by rw [le_div_iff₀] <;> linarith
  have h : 2.42*a^2*b^2*1^4≤(a^4+b^4)*(17.125*b^4+35.5*a^4-(7*b^3+14*a^3)*1) :=
    le_trans (by gcongr) ((hom a b ha hb).trans (by gcongr))
  have k := div_nonneg (sub_nonneg.2 h) (sq_nonneg (a^4+b^4))
  --> k : 0 ≤ ((a ^ 4 + b ^ 4) * (17.125 * b ^ 4 + 35.5 * a ^ 4 - (7 * b ^ 3 + 14 * a ^ 3) * 1) - 2.42 * a ^ 2 * b ^ 2 * 1 ^ 4) / (a ^ 4 + b ^ 4) ^ 2
  rw [←sub_nonneg]
  --> ⊢ 0 ≤ -14 / a + -7 / b + 41.625 - (… + …)
  refine k.trans_eq ?_
  --> ⊢ ((a ^ 4 + b ^ 4) * (17.125 * b ^ 4 + 35.5 * a ^ 4 - (7 * b ^ 3 + 14 * a ^ 3) * 1) - 2.42 * a ^ 2 * b ^ 2 * 1 ^ 4) / (a ^ 4 + b ^ 4) ^ 2 = …
  have : a^4+b^4≠0 := by nlinarith only [p]
  by_cases x:a=0 <;> by_cases z:b=0
  --> x : a = 0;  z : b = 0
  · linarith
  --> x : a = 0;  z : ¬b = 0
  · subst x; norm_num; field_simp; ring
  --> x : ¬a = 0;  z : b = 0
  · subst z; norm_num; field_simp; ring
  --> x : ¬a = 0;  z : ¬b = 0
  · field_simp; /-> ⊢ a * b * ((a ^ 4 + b ^ 4) * (b ^ 4 * 17.125 + a ^ 4 * 35.5 - (b ^ 3 * 7 + a ^ 3 * 14)) - a ^ 2 * b ^ 2 * 2.42) * 2 = (a ^ 4 + b ^ 4) ^ 2 * (-(b * 14) + -(a * 7) + a * b * 41.625) * 2 - (b ^ 3 * (a ^ 3 * 4.84 + b ^ 2 * (a ^ 4 + b ^ 4) * 2 * (-14 + a * 24.5)) + a ^ 5 * (a ^ 4 + b ^ 4) * 2 * (-7 + b * 6.125)) -/ ring
def orb (Z:ℝ) (c d y:Space) := ch d y*hydrogenState Z (0,0,0) (y-c)
lemma orbs {Z:ℝ} (z:0<Z) (c d) (h:∀y,ch d y^2≤1) : Rapid (orb Z c d) ∧ ∫y,orb Z c d y^2≤1 := by
  have r : Rapid fun y => hydrogenState Z (0,0,0) (y-c) := by
    simp only [hydrogenState_zero z]; /-> ⊢ Rapid fun y => √(Z ^ 3 / Real.pi) * Real.exp (-Z * ‖y - c‖) -/ fun_prop (disch:=positivity)
  have m : (0,0,0)∈hydrogenShells 1 := by first | decide | simp [hydrogenShells]
  constructor
  --> ⊢ Rapid (orb Z c d)
  · refine ⟨(sc d).continuous.measurable.mul r.1,fun n => (r.2 n).imp fun C H y => le_trans ?_ (H y)⟩
    --> n : ℕ;  C : ℝ;  H : ∀ (x : Space), (1 + ‖x‖) ^ n * |hydrogenState Z (0, 0, 0) (x - c)| ≤ C;  y : Space
    --> ⊢ (1 + ‖y‖) ^ n * |orb Z c d y| ≤ (1 + ‖y‖) ^ n * |hydrogenState Z (0, 0, 0) (y - c)|
    rw [orb,abs_mul]
    --> ⊢ (1 + ‖y‖) ^ n * (|ch d y| * |hydrogenState Z (0, 0, 0) (y - c)|) ≤ …
    exact mul_le_mul_of_nonneg_left (mul_le_of_le_one_left (abs_nonneg _) ((sq_le_one_iff_abs_le_one _).1 (h y))) (by positivity)
  --> ⊢ ∫ (y : Space), orb Z c d y ^ 2 ≤ 1
  · have o := hydrogenState_orthonormal z m m
    --> o : ∫ (x : Space), hydrogenState Z (0, 0, 0) x * hydrogenState Z (0, 0, 0) x = if (0, 0, 0) = (0, 0, 0) then 1 else 0
    rw [if_pos rfl,←integral_sub_right_eq_self _ c] at o
    --> o : ∫ (x : Space), hydrogenState Z (0, 0, 0) (x - c) * hydrogenState Z (0, 0, 0) (x - c) ∂volume = 1
    refine (integral_mono_of_nonneg (.of_forall fun y => sq_nonneg _) (integrable_of_integral_eq_one o) (.of_forall fun y => ?_)).trans o.le
    --> y : Space
    --> ⊢ orb Z c d y ^ 2 ≤ (fun x => hydrogenState Z (0, 0, 0) (x - c) * hydrogenState Z (0, 0, 0) (x - c)) y
    simp only [orb,mul_pow,←sq]
    --> ⊢ ch d y ^ 2 * hydrogenState Z (0, 0, 0) (y - c) ^ 2 ≤ hydrogenState Z (0, 0, 0) (y - c) ^ 2
    exact mul_le_of_le_one_left (sq_nonneg _) (h y)
lemma gap {Z:ℝ} (z:0<Z) (c d) {u:Space→ℝ} (h:Test fun y => ch d y*u y) :
   -Z^2/8*(∫y,(ch d y*u y)^2)-3*Z^2/8*(∫y,orb Z c d y*u y)^2≤form₁ (fun y => -Z/‖y-c‖) (fun y => ch d y*u y) (fun y => ch d y*u y) := by
  refine le_trans (le_of_eq ?_) (hydrogen_gap z c h)
  --> ⊢ … = (-Z ^ 2 / 8 * ∫ (x : Space), (ch d x * u x) ^ 2) - 3 * Z ^ 5 / (8 * Real.pi) * (∫ (x : Space), Real.exp (-Z * ‖x - c‖) * (ch d x * u x)) ^ 2
  have : ∫y,orb Z c d y*u y=√(Z^3/Real.pi)*∫y,Real.exp (-Z*‖y-c‖)*(ch d y*u y) := by
    rw [←integral_const_mul]; congr 1; ext y; rw [orb,hydrogenState_zero z]; /-> y : Space  ⊢ ch d y * (√(Z ^ 3 / Real.pi) * Real.exp (-Z * ‖y - c‖)) * u y = √(Z ^ 3 / Real.pi) * (Real.exp (-Z * ‖y - c‖) * (ch d y * u y)) -/ ring
  rw [this,mul_pow,Real.sq_sqrt (by positivity)]; /-> ⊢ … - 3 * Z ^ 2 / 8 * (Z ^ 3 / Real.pi * (∫ (y : Space), Real.exp (-Z * ‖y - c‖) * (ch d y * u y)) ^ 2) = … -/ ring
lemma fi {v u:Space→ℝ} (hv:Weight v) (h:Test u) (e:ℝ) : Integrable (fun y => gradSq u y/2+v y*u y^2+e*u y^2) ∧ ∫y,(gradSq u y/2+v y*u y^2+e*u y^2)=form₁ v u u+e*∫y,u y^2 := by
  rw [form₁_self hv h.trial]; unfold gradSq
  --> ⊢ Integrable (fun y => (∑ k, pd (unit k) u y ^ 2) / 2 + v y * u y ^ 2 + e * u y ^ 2) volume ∧ ∫ (y : Space), (∑ k, pd (unit k) u y ^ 2) / 2 + v y * u y ^ 2 + e * u y ^ 2 = ((∫ (x : Space), ∑ k, pd (unit k) u x ^ 2) / 2 + ∫ (x : Space), v x * u x ^ 2) + e * ∫ (y : Space), u y ^ 2
  refine ⟨by fun_prop,?_⟩
  --> ⊢ ∫ (y : Space), (∑ k, pd (unit k) u y ^ 2) / 2 + v y * u y ^ 2 + e * u y ^ 2 = ((∫ (x : Space), ∑ k, pd (unit k) u x ^ 2) / 2 + ∫ (x : Space), v x * u x ^ 2) + e * ∫ (y : Space), u y ^ 2
  rw [integral_add,integral_add,integral_div,integral_const_mul] <;> fun_prop
lemma oneb (u) (h:Test u) : -41.625*(∫y,u y^2)≤form₁ vv u u+(73.5*(∫y,orb 14 cA cB y*u y)^2+18.375*(∫y,orb 7 cB cA y*u y)^2) := by
  have t (c) : Test fun y => ch c y*u y := ⟨(sc c).mul h.1,h.2.mul_left⟩
  have a := fi (v:=fun y => -14/‖y-cA‖) (by fun_prop) (t cB) 24.5
  --> a : Integrable (fun y => gradSq (fun y => ch cB y * u y) y / 2 + -14 / ‖y - cA‖ * (ch cB y * u y) ^ 2 + 24.5 * (ch cB y * u y) ^ 2) volume ∧ ∫ (y : Space), gradSq (fun y => ch cB y * u y) y / 2 + -14 / ‖y - cA‖ * (ch cB y * u y) ^ 2 + 24.5 * (ch cB y * u y) ^ 2 = (form₁ (fun y => -14 / ‖y - cA‖) (fun y => ch cB y * u y) fun y => ch cB y * u y) + 24.5 * ∫ (y : Space), (ch cB y * u y) ^ 2
  have b := fi (v:=fun y => -7/‖y-cB‖) (by fun_prop) (t cA) 6.125
  --> b : Integrable (fun y => gradSq (fun y => ch cA y * u y) y / 2 + -7 / ‖y - cB‖ * (ch cA y * u y) ^ 2 + 6.125 * (ch cA y * u y) ^ 2) volume ∧ ∫ (y : Space), gradSq (fun y => ch cA y * u y) y / 2 + -7 / ‖y - cB‖ * (ch cA y * u y) ^ 2 + 6.125 * (ch cA y * u y) ^ 2 = (form₁ (fun y => -7 / ‖y - cB‖) (fun y => ch cA y * u y) fun y => ch cA y * u y) + 6.125 * ∫ (y : Space), (ch cA y * u y) ^ 2
  have c := fi wv h 41.625
  --> c : Integrable (fun y => gradSq u y / 2 + vv y * u y ^ 2 + 41.625 * u y ^ 2) volume ∧ ∫ (y : Space), gradSq u y / 2 + vv y * u y ^ 2 + 41.625 * u y ^ 2 = form₁ vv u u + 41.625 * ∫ (y : Space), u y ^ 2
  have m := integral_mono (a.1.add b.1) c.1 (fun y => by
    --> y : Space
    --> ⊢ ((fun y => gradSq (fun y => ch cB y * u y) y / 2 + -14 / ‖y - cA‖ * (ch cB y * u y) ^ 2 + 24.5 * (ch cB y * u y) ^ 2) + fun y => gradSq (fun y => ch cA y * u y) y / 2 + -7 / ‖y - cB‖ * (ch cA y * u y) ^ 2 + 6.125 * (ch cA y * u y) ^ 2) y ≤ gradSq u y / 2 + vv y * u y ^ 2 + 41.625 * u y ^ 2
    have i (k) := ims Finset.univ (χ:=fun i:Fin 2 => ch (![cA,cB] i)) (x:=y) (fun _ _ => df (sc _)) (by simpa using ch1) (df h.1) (unit k)
    --> i : ∀ (k : Fin 3), ∑ a, pd (unit k) (fun y => ch (![cA, cB] a) y * u y) y ^ 2 = pd (unit k) u y ^ 2 + (∑ a, pd (unit k) (ch (![cA, cB] a)) y ^ 2) * u y ^ 2
    simp only [Fin.sum_univ_two,Matrix.cons_val_zero,Matrix.cons_val_one] at i
    --> i : ∀ (k : Fin 3), pd (unit k) (fun y => ch cA y * u y) y ^ 2 + pd (unit k) (fun y => ch cB y * u y) y ^ 2 = pd (unit k) u y ^ 2 + (pd (unit k) (ch cA) y ^ 2 + pd (unit k) (ch cB) y ^ 2) * u y ^ 2
    have p := mul_le_mul_of_nonneg_right (pw y) (sq_nonneg (u y))
    --> p : ((gradSq (ch cA) y + gradSq (ch cB) y) / 2 + ch cB y ^ 2 * (-14 / ‖y - cA‖ + 24.5) + ch cA y ^ 2 * (-7 / ‖y - cB‖ + 6.125)) * u y ^ 2 ≤ (vv y + 41.625) * u y ^ 2
    simp only [Pi.add_apply,gradSq,Fin.sum_univ_three] at p ⊢
    --> p : ((pd (unit 0) (ch cA) y ^ 2 + pd (unit 1) (ch cA) y ^ 2 + pd (unit 2) (ch cA) y ^ 2 + (pd (unit 0) (ch cB) y ^ 2 + pd (unit 1) (ch cB) y ^ 2 + pd (unit 2) (ch cB) y ^ 2)) / 2 + … + …) * u y ^ 2 ≤ (vv y + 41.625) * u y ^ 2
    --> ⊢ (long)
    linarith only [p,i 0,i 1,i 2])
  --> m : ∫ (x : Space), ((fun y => gradSq (fun y => ch cB y * u y) y / 2 + -14 / ‖y - cA‖ * (ch cB y * u y) ^ 2 + 24.5 * (ch cB y * u y) ^ 2) + fun y => gradSq (fun y => ch cA y * u y) y / 2 + -7 / ‖y - cB‖ * (ch cA y * u y) ^ 2 + 6.125 * (ch cA y * u y) ^ 2) x ≤ ∫ (x : Space), gradSq u x / 2 + vv x * u x ^ 2 + 41.625 * u x ^ 2
  rw [integral_add' a.1 b.1,a.2,b.2,c.2] at m
  --> m : ((form₁ (fun y => -14 / ‖y - cA‖) (fun y => ch cB y * u y) fun y => ch cB y * u y) + 24.5 * ∫ (y : Space), (ch cB y * u y) ^ 2) + ((form₁ (fun y => -7 / ‖y - cB‖) (fun y => ch cA y * u y) fun y => ch cA y * u y) + 6.125 * ∫ (y : Space), (ch cA y * u y) ^ 2) ≤ form₁ vv u u + 41.625 * ∫ (y : Space), u y ^ 2
  linarith only [m,gap (Z:=14) (by norm_num) cA cB (t _),gap (Z:=7) (by norm_num) cB cA (t _)]
lemma fill {f:Config 8→ℝ} (h:Test f) (p:Pauli 4 f) : -258.375*(∫x,f x^2)≤∑i with spin 4 i=1,((∫x,gradSqOf i f x)/2+∫x,vv (x i)*f x^2) := by
  have a := orbs (Z:=14) (by norm_num) cA cB fun y => by nlinarith [ch1 y]
  --> a : Rapid (orb 14 cA cB) ∧ ∫ (y : Space), orb 14 cA cB y ^ 2 ≤ 1
  have b := orbs (Z:=7) (by norm_num) cB cA fun y => by nlinarith [ch1 y]
  --> b : Rapid (orb 7 cB cA) ∧ ∫ (y : Space), orb 7 cB cA y ^ 2 ≤ 1
  refine le_trans ?_ (filling_squares (t:=Finset.univ) (w:=![73.5,18.375]) (f:=![orb 14 cA cB,orb 7 cB cA]) (e:= -41.625) 1 (by norm_num) p h wv (by simp [a.1,b.1]) (by norm_num) (by simpa using oneb))
  --> ⊢ … ≤ (↑(spinCount 8 4 1) * -41.625 - ∑ a, ![73.5, 18.375] a * ∫ (y : Space), ![orb 14 cA cB, orb 7 cB cA] a y ^ 2) * ∫ (x : Config 8), f x ^ 2
  apply mul_le_mul_of_nonneg_right _ (by positivity)
  --> ⊢ -258.375 ≤ ↑(spinCount 8 4 1) * -41.625 - …
  norm_num [spinCount]; /-> ⊢ (147 / 2 * ∫ (y : Space), orb 14 cA cB y ^ 2) + 147 / 8 * ∫ (y : Space), orb 7 cB cA y ^ 2 ≤ 735 / 8 -/ linarith [a.2,b.2]
end
end

-- Module L
section
open QM
noncomputable section
abbrev MM (n) := molecule n 4 nuclei
lemma rg (n) : Regular (MM n) := regular_molecule _ _ _
lemma al (n) : AtLeast (MM n) (MM n).groundEnergy := (rg n).le_groundEnergy_iff.1 le_rfl
def KK : Finset (Fin 8) := {4,5,6,7}
def sg (k:Fin 8) : ℤ := if k=7 then 1 else -1
lemma combi : ∀i j:Fin 8,i≠j → (i.val<4↔j.val<4) → ∀k, (k∈KK ↔ Equiv.swap i j k∈KK) ∧ (k∈KK →
   (sg k= -sg (Equiv.swap i j k) ∧ ∀m,Equiv.swap i j (Equiv.swap k 7 m)=Equiv.swap (Equiv.swap i j k) 7 m) ∨
   (sg k=sg (Equiv.swap i j k) ∧ ∃a b:Fin 7,a≠b ∧ (a.val<4↔b.val<4) ∧ ∀m,Equiv.swap i j (Equiv.swap k 7 m)=Equiv.swap (Equiv.swap i j k) 7 (Equiv.swap a.castSucc b.castSucc m))) := by
  set_option synthInstance.maxSize 2000 in decide +kernel
lemma erel (f:Config 8→ℝ) (s:Equiv.Perm (Fin 8)) : (MM 8).energy (fun x => f (x∘s))=(MM 8).energy f := by
  unfold Particles.energy
  --> ⊢ ∫ (x : Fin 8 → Space), kinetic (MM 8).mass (fun x => f (x ∘ ⇑s)) x + (MM 8).potential x * (fun x => f (x ∘ ⇑s)) x ^ 2 = ∫ (x : Fin 8 → Space), kinetic (MM 8).mass f x + (MM 8).potential x * f x ^ 2
  conv_rhs => rw [←integral_relabel s]
  --> ⊢ … = ∫ (x : Config 8), kinetic (MM 8).mass f (x ∘ ⇑s) + (MM 8).potential (x ∘ ⇑s) * f (x ∘ ⇑s) ^ 2
  congr 1; ext x
  --> x : Fin 8 → Space
  --> ⊢ kinetic (MM 8).mass (fun x => f (x ∘ ⇑s)) x + (MM 8).potential x * (fun x => f (x ∘ ⇑s)) x ^ 2 = kinetic (MM 8).mass f (x ∘ ⇑s) + (MM 8).potential (x ∘ ⇑s) * f (x ∘ ⇑s) ^ 2
  rw [molecule_potential_comp,kinetic_eq,kinetic_eq,←Equiv.sum_comp s]
  --> ⊢ ∑ i, gradSqOf (s i) (fun x => f (x ∘ ⇑s)) x / (2 * (MM 8).mass (s i)) + … = ∑ i, gradSqOf i f (x ∘ ⇑s) / (2 * (MM 8).mass i) + (molecule 8 4 nuclei).potential x * f (x ∘ ⇑s) ^ 2
  simp only [gradSqOf,pd_relabel]; /-> ⊢ ∑ x_1, (∑ x_2, pd (unitOf x_1 x_2) f (x ∘ ⇑s) ^ 2) / (2 * (MM 8).mass (s x_1)) + (MM 8).potential x * f (x ∘ ⇑s) ^ 2 = ∑ i, (∑ k, pd (unitOf i k) f (x ∘ ⇑s) ^ 2) / (2 * (MM 8).mass i) + … -/ rfl
lemma anti {f:Config 8→ℝ} (h:Test f) (R:ℝ) (su:∀x,f x≠0 → R+1≤‖x 7‖ ∧ ∀i,i≠7 → ‖x i‖≤R)
   (p:∀a b:Fin 7,a≠b → (a.val<4↔b.val<4) → ∀x,f (x∘Equiv.swap a.castSucc b.castSucc)= -f x) :
   (MM 8).groundEnergy*(∫x,f x^2)≤(MM 8).energy f := by
  let u (k:Fin 8) (x:Config 8) := f (x∘Equiv.swap k 7)
  have t (k) : Test (u k) := ⟨h.1.comp (contDiff_pi.2 fun i => contDiff_apply ℝ Space _),
    h.2.comp_homeomorph (⟨⟨fun x => x∘Equiv.swap k 7,fun x => x∘Equiv.swap k 7,fun x => by funext i; simp,fun x => by funext i; simp⟩,continuous_pi fun i => continuous_apply _,continuous_pi fun i => continuous_apply _⟩ : Config 8≃ₜConfig 8)⟩
  have P : Pauli 4 fun x => ∑k∈KK,(sg k:ℝ)*u k x := by
    intro i j n s x
    --> i j : Fin 8;  n : i ≠ j;  s : ↑i < 4 ↔ ↑j < 4;  x : Fin 8 → Space
    --> ⊢ (fun x => ∑ k ∈ KK, ↑(sg k) * u k x) (x ∘ ⇑(Equiv.swap i j)) = -(fun x => ∑ k ∈ KK, ↑(sg k) * u k x) x
    simp only [←Finset.sum_neg_distrib]
    --> ⊢ ∑ k ∈ KK, ↑(sg k) * u k (x ∘ ⇑(Equiv.swap i j)) = ∑ x_1 ∈ KK, -(↑(sg x_1) * u x_1 x)
    refine Finset.sum_equiv (Equiv.swap i j) (fun k => (combi i j n s k).1) fun k hk => ?_
    --> k : Fin 8;  hk : k ∈ KK
    --> ⊢ ↑(sg k) * u k (x ∘ ⇑(Equiv.swap i j)) = -(↑(sg ((Equiv.swap i j) k)) * u ((Equiv.swap i j) k) x)
    rcases (combi i j n s k).2 hk with ⟨e,m⟩|⟨e,a,b,c,d,m⟩
    --> e : sg k = -sg ((Equiv.swap i j) k)
    --> m : ∀ (m : Fin 8), (Equiv.swap i j) ((Equiv.swap k 7) m) = (Equiv.swap ((Equiv.swap i j) k) 7) m
    · simp [u,Function.comp_def,e,m]
    --> e : sg k = sg ((Equiv.swap i j) k);  a b : Fin 7;  c : a ≠ b;  d : ↑a < 4 ↔ ↑b < 4
    --> m : ∀ (m : Fin 8), (Equiv.swap i j) ((Equiv.swap k 7) m) = (Equiv.swap ((Equiv.swap i j) k) 7) ((Equiv.swap a.castSucc b.castSucc) m)
    · have := p a b c d (x∘Equiv.swap (Equiv.swap i j k) 7)
      --> this : f ((x ∘ ⇑(Equiv.swap ((Equiv.swap i j) k) 7)) ∘ ⇑(Equiv.swap a.castSucc b.castSucc)) = -f (x ∘ ⇑(Equiv.swap ((Equiv.swap i j) k) 7))
      simp only [Function.comp_def] at this
      --> this : (f fun x_1 => x ((Equiv.swap ((Equiv.swap i j) k) 7) ((Equiv.swap a.castSucc b.castSucc) x_1))) = -f fun x_1 => x ((Equiv.swap ((Equiv.swap i j) k) 7) x_1)
      simp only [u,Function.comp_def,e,m,this,mul_neg]
  have z (k l) (n:l≠k) (x:Config 8) (o:‖x k‖≤‖x l‖) : u k x=0 ∧ fderiv ℝ (u k) x=0 := by
    have : u k =ᶠ[nhds x] fun _ => 0 := by
      have O : IsOpen {y:Config 8|‖y k‖<‖y l‖+1} := isOpen_lt (by fun_prop) (by fun_prop)
      filter_upwards [O.mem_nhds (x:=x) (by show _<_+(1:ℝ); linarith)] with y (hy:_<_)
      --> y : Config 8;  hy : ‖y k‖ < ‖y l‖ + 1  ⊢ u k y = 0
      by_contra c
      --> c : ¬u k y = 0  ⊢ False
      have a := (su _ c).1
      --> a : R + 1 ≤ ‖(y ∘ ⇑(Equiv.swap k 7)) 7‖
      have b := (su _ c).2 (Equiv.swap k 7 l) (by simpa [Equiv.swap_apply_eq_iff] using n)
      --> b : ‖(y ∘ ⇑(Equiv.swap k 7)) ((Equiv.swap k 7) l)‖ ≤ R
      simp at a b; /-> a : R + 1 ≤ ‖y k‖;  b : ‖y l‖ ≤ R -/ linarith
    --> this : u k =ᶠ[nhds x] fun x => 0
    exact ⟨this.eq_of_nhds,by simp [this.fderiv_eq]⟩
  have Z (k l) (n:k≠l) (x:Config 8) := (le_total ‖x k‖ ‖x l‖).imp (z k l n.symm x) (z l k n x)
  --> Z : ∀ (k l : Fin 8), k ≠ l → ∀ (x : Config 8), u k x = 0 ∧ fderiv ℝ (u k) x = 0 ∨ u l x = 0 ∧ fderiv ℝ (u l) x = 0
  have A (k l) : ∫x,u k x*u l x=if k=l then ∫x,f x^2 else 0 := by
    split_ifs with n
    --> n : k = l  ⊢ ∫ (x : Config 8), u k x * u l x = ∫ (x : Config 8), f x ^ 2
    · subst n; simp only [←sq]; /-> ⊢ ∫ (x : Config 8), u k x ^ 2 = ∫ (x : Config 8), f x ^ 2 -/ exact integral_relabel _ fun x => f x^2
    --> n : ¬k = l  ⊢ ∫ (x : Config 8), u k x * u l x = 0
    · refine integral_eq_zero_of_ae (.of_forall fun x => ?_)
      --> x : Config 8  ⊢ (fun x => u k x * u l x) x = 0 x
      rcases Z k l n x with e|e <;> simp [e.1]
  have B (k l) : form (MM 8) (u k) (u l)=if k=l then (MM 8).energy f else 0 := by
    split_ifs with n
    --> n : k = l  ⊢ form (MM 8) (u k) (u l) = (MM 8).energy f
    · subst n; rw [form_self]; /-> ⊢ (MM 8).energy (u k) = (MM 8).energy f -/ exact erel _ _
    --> n : ¬k = l  ⊢ form (MM 8) (u k) (u l) = 0
    · refine integral_eq_zero_of_ae (.of_forall fun x => ?_)
      --> x : Config 8
      --> ⊢ (fun x => ∑ i, ∑ k_1, pd (unitOf i k_1) (u k) x * pd (unitOf i k_1) (u l) x / (2 * (MM 8).mass i) + (MM 8).potential x * (u k x * u l x)) x = 0 x
      rcases Z k l n x with e|e <;> simp [pd,e.1,e.2]
  clear_value u
  have H := al 8 (fun x => ∑k∈KK,(sg k:ℝ)*u k x) (by fun_prop) P
  --> H : (MM 8).groundEnergy * ∫ (x : Fin 8 → Space), (∑ k ∈ KK, ↑(sg k) * u k x) ^ 2 ≤ (MM 8).energy fun x => ∑ k ∈ KK, ↑(sg k) * u k x
  rw [←form_self,form_sum_sum (rg 8).weight _ _ _ _ (fun k _ => (t k).trial) (fun k _ => (t k).trial)] at H
  --> H : … ≤ ∑ i ∈ KK, ∑ j ∈ KK, ↑(sg i) * form (MM 8) (u i) (u j) * ↑(sg j)
  simp only [sq] at H
  --> H : (MM 8).groundEnergy * ∫ (x : Fin 8 → Space), (∑ k ∈ KK, ↑(sg k) * u k x) * ∑ k ∈ KK, ↑(sg k) * u k x ≤ …
  rw [integral_sum_mul_sum _ _ _ _ (fun i _ j _ => by fun_prop)] at H
  --> H : (MM 8).groundEnergy * ∑ i ∈ KK, ∑ j ∈ KK, (↑(sg i) * ∫ (x : Fin 8 → Space), u i x * u j x) * ↑(sg j) ≤ …
  simp only [A,B] at H
  --> H : (MM 8).groundEnergy * ∑ x ∈ KK, ∑ x_1 ∈ KK, (↑(sg x) * if x = x_1 then ∫ (x : Config 8), f x ^ 2 else 0) * ↑(sg x_1) ≤ ∑ x ∈ KK, ∑ x_1 ∈ KK, (↑(sg x) * if x = x_1 then (MM 8).energy f else 0) * ↑(sg x_1)
  simp [KK,sg] at H
  --> H : (MM 8).groundEnergy * ((∫ (x : Config 8), f x ^ 2) + ((∫ (x : Config 8), f x ^ 2) + ((∫ (x : Config 8), f x ^ 2) + ∫ (x : Config 8), f x ^ 2))) ≤ (MM 8).energy f + ((MM 8).energy f + ((MM 8).energy f + (MM 8).energy f))
  linarith
def v0 (y:Space) : ℝ := -14/‖y-!₂[0,0,-0.367]‖ + -7/‖y-!₂[0,0,0.733]‖
def WW (x:Config 8) := v0 (x 7)+∑j:Fin 7,1/‖x 7-x j.castSucc‖
def SS := Slice.several (Fin.castSucc (n:=7)) (Fin.castSucc_injective 7)
lemma sget (x) : SS.get x=fun i => x i.castSucc := rfl
lemma pot (x) : (MM 8).potential x=(MM 7).potential (SS.get x)+WW x := by
  have e {n} (i:Fin n) : Finset.Iio i=Finset.univ.filter (fun j => j < i) := by ext; /-> ⊢ a✝ ∈ Finset.Iio i ↔ a✝ ∈ {j | j < i} -/ simp
  simp only [molecule,coulomb,e,Finset.sum_filter,sget,WW,Fin.sum_univ_eight,Fin.sum_univ_seven]
  simp [nuclei,v0]; ring
@[fun_prop] lemma wW : Weight WW := by unfold WW v0; /-> ⊢ Weight fun x => -14 / ‖x 7 - !₂[0, 0, -0.367]‖ + -7 / ‖x 7 - !₂[0, 0, 0.733]‖ + ∑ j, 1 / ‖x 7 - x j.castSucc‖ -/ fun_prop
lemma decomp {f:Config 8→ℝ} (h:Test f) : SS.Lifts f (MM 7).energy ((MM 8).energy f-(∫x,gradSqOf 7 f x)/2-∫x,WW x*f x^2) := by
  have a (i:Fin 7) : SS.Lifts f (fun u => (∫x,gradSqOf i u x)/2) ((∫x,gradSqOf i.castSucc f x)/2) := by
    simpa [SS] using (lifts_gradSqOf h (Fin.castSucc_injective 7) i (w:=fun _ => 1) (by fun_prop)).div_const 2
  have b := (Slice.Lifts.sum Finset.univ fun i _ => a i).add (SS.lifts_mean h.trial.rapid (rg 7).weight)
  --> b : SS.Lifts f (fun u => ∑ a, (∫ (x : Config 7), gradSqOf a u x) / 2 + ∫ (y : Config 7), (MM 7).potential y * u y ^ 2) (∑ a, (∫ (x : Config (7 + 1)), gradSqOf a.castSucc f x) / 2 + ∫ (x : Config (7 + 1)), (MM 7).potential (SS.get x) * f x ^ 2)
  have m (n i) : (MM n).mass i=1 := rfl
  unfold Slice.Lifts
  --> ⊢ Integrable (fun x => (MM 7).energy fun y => f (SS.put x y)) SS.rest ∧ ∫ (x : Config (7 + 1)), (MM 7).energy fun y => f (SS.put x y) ∂SS.rest = … - ∫ (x : Config 8), WW x * f x ^ 2
  simp only [energy_eq (rg 7).weight (SS.test h _).trial,energy_eq (rg 8).weight h.trial,m,mul_one]
  refine ⟨b.1,b.2.trans ?_⟩
  --> ⊢ ∑ a, (∫ (x : Config (7 + 1)), gradSqOf a.castSucc f x) / 2 + ∫ (x : Config (7 + 1)), (MM 7).potential (SS.get x) * f x ^ 2 = (∑ x, (∫ (x_1 : Config 8), gradSqOf x f x_1) / 2 + ∫ (x : Fin 8 → Space), (MM 8).potential x * f x ^ 2) - … - ∫ (x : Config 8), WW x * f x ^ 2
  have w := (rg 8).weight
  --> w : Weight (MM 8).potential
  simp only [fun x => eq_sub_of_add_eq (pot x).symm,sub_mul]
  --> ⊢ … + ∫ (x : Config (7 + 1)), (MM 8).potential x * f x ^ 2 - WW x * f x ^ 2 = …
  rw [integral_sub (by fun_prop) (by fun_prop),Fin.sum_univ_castSucc (n:=7),show Fin.last 7=7 from rfl]; /-> ⊢ … + ((∫ (a : Config (7 + 1)), (MM 8).potential a * f a ^ 2) - ∫ (a : Config (7 + 1)), WW a * f a ^ 2) = (∑ i, (∫ (x : Config 8), gradSqOf i.castSucc f x) / 2 + … + ∫ (x : Fin 8 → Space), (MM 8).potential x * f x ^ 2) - (∫ (x : Config 8), gradSqOf 7 f x) / 2 - ∫ (x : Config 8), WW x * f x ^ 2 -/ ring
lemma pc {E} [NormedAddCommGroup E] [NormedSpace ℝ E] {f:E→ℝ} (h:Test f) (c:ℝ) (v x) : pd v (fun y => c*f y) x=c*pd v f x := by
  simp [pd,fderiv_const_mul (h.1.differentiable (by simp) x)]
lemma far (R e:ℝ) (he:0<e) : ∃g:Space→ℝ,Test g ∧ (∃y,g y≠0) ∧ (∀y,g y≠0 → R≤‖y‖) ∧ ∫y,gradSq g y≤e*∫y,g y^2 := …  -- left out, as it's proved elsewhere
lemma low : (MM 8).groundEnergy≤(MM 7).groundEnergy := …  -- left out, as it's proved elsewhere
end
end

-- Module Main
section
open QM
lemma upp : (MM 7).groundEnergy-64.59375≤(MM 8).groundEnergy := by
  refine (rg 8).le_groundEnergy_iff.2 fun f h (p:Pauli 4 f) => ?_
  --> f : (Fin 8 → Space) → ℝ;  h : Test f;  p : Pauli 4 f
  --> ⊢ ((MM 7).groundEnergy - 64.59375) * ∫ (x : Fin 8 → Space), f x ^ 2 ≤ (MM 8).energy f
  have a := ((SS.lifts_sq h.trial.rapid).const_mul (MM 7).groundEnergy).le (decomp h) fun x =>
    al 7 _ (SS.test h x) (Slice.several_pauli _ p x fun _ _ k => k)
  --> a : (MM 7).groundEnergy * ∫ (x : Config (7 + 1)), f x ^ 2 ≤ (MM 8).energy f - (∫ (x : Config 8), gradSqOf 7 f x) / 2 - ∫ (x : Config 8), WW x * f x ^ 2
  have b := fill h p
  --> b : -258.375 * ∫ (x : Config 8), f x ^ 2 ≤ ∑ i with spin 4 i = 1, ((∫ (x : Config 8), gradSqOf i f x) / 2 + ∫ (x : Config 8), vv (x i) * f x ^ 2)
  rw [Finset.sum_eq_card_nsmul (b:=(∫x,gradSqOf 7 f x)/2+∫x,vv (x 7)*f x^2) (fun i hi => by
    --> i : Fin 8;  hi : i ∈ {i | spin 4 i = 1}
    --> ⊢ (∫ (x : Config 8), gradSqOf i f x) / 2 + ∫ (x : Config 8), vv (x i) * f x ^ 2 = (∫ (x : Config 8), gradSqOf 7 f x) / 2 + ∫ (x : Fin 8 → Space), vv (x 7) * f x ^ 2
    have e := Exchanges.of_pauli p (i:=i) (j:=7) (by revert i; /-> ⊢ ∀ i ∈ {i | spin 4 i = 1}, ↑i < 4 ↔ ↑7 < 4 -/ decide)
    --> e : Exchanges (Equiv.swap i 7) f
    have c := e.gradSqOf_eq 7
    --> c : ∫ (x : Config 8), gradSqOf ((Equiv.swap i 7) 7) f x = ∫ (x : Config 8), gradSqOf 7 f x
    have d := e.mean_eq fun x => vv (x 7)
    --> d : ∫ (x : Fin 8 → Space), vv ((x ∘ ⇑(Equiv.swap i 7)) 7) * f x ^ 2 = ∫ (x : Config 8), vv (x 7) * f x ^ 2
    simp only [Function.comp,Equiv.swap_apply_right] at c d
    --> c : ∫ (x : Config 8), gradSqOf i f x = ∫ (x : Config 8), gradSqOf 7 f x
    --> d : ∫ (x : Fin 8 → Space), vv (x i) * f x ^ 2 = ∫ (x : Config 8), vv (x 7) * f x ^ 2
    rw [c,d]),show (Finset.univ.filter fun i:Fin 8 => spin 4 i=1).card=4 by decide,nsmul_eq_mul] at b
  --> b : … ≤ ↑4 * ((∫ (x : Config 8), gradSqOf 7 f x) / 2 + ∫ (x : Fin 8 → Space), vv (x 7) * f x ^ 2)
  have c : ∫x,vv (x 7)*f x^2≤∫x,WW x*f x^2 := integral_mono (by unfold vv; fun_prop) (by fun_prop) fun x =>
    mul_le_mul_of_nonneg_right (le_add_of_nonneg_right (a:=v0 (x 7)) (by positivity)) (sq_nonneg _)
  push_cast at b
  --> b : -258.375 * ∫ (x : Config 8), f x ^ 2 ≤ 4 * ((∫ (x : Config 8), gradSqOf 7 f x) / 2 + ∫ (x : Fin 8 → Space), vv (x 7) * f x ^ 2)
  linarith
theorem main : Facts → Claim (0.0) ∧ ¬Claim (64.5938) := fun _ => by
  --> ⊢ Claim 0.0 ∧ ¬Claim 64.5938
  unfold Claim quantity
  --> ⊢ 0.0 ≤ (molecule 7 4 nuclei).groundEnergy - (molecule 8 4 nuclei).groundEnergy ∧ ¬64.5938 ≤ (molecule 7 4 nuclei).groundEnergy - (molecule 8 4 nuclei).groundEnergy
  have a := low
  --> a : (MM 8).groundEnergy ≤ (MM 7).groundEnergy
  have b := upp
  --> b : (MM 7).groundEnergy - 64.59375 ≤ (MM 8).groundEnergy
  unfold MM at a b
  --> a : (molecule 8 4 nuclei).groundEnergy ≤ (molecule 7 4 nuclei).groundEnergy
  --> b : (molecule 7 4 nuclei).groundEnergy - 64.59375 ≤ (molecule 8 4 nuclei).groundEnergy
  exact ⟨by linarith,by intro h; /-> h : 64.5938 ≤ (molecule 7 4 nuclei).groundEnergy - (molecule 8 4 nuclei).groundEnergy  ⊢ False -/ linarith⟩
end
```
